# Ionisation energy of Be₂BH₃: bounds proved in Lean

## Problem

I want rigorous lower and upper bounds on the ionisation energy of the molecule Be₂BH₃ (SMILES [BeH][BH][BeH]), in hartree. That is the ground-state energy with 15 electrons minus that with 16, at the same positions of the nuclei. The Hamiltonian is the nonrelativistic Coulomb one, with fixed point nuclei, and each energy includes their repulsion. The Lean file below gives their positions in bohr. Each energy is the infimum over states of every spin.

## Result

The exact value is between 0 and 15.89501.

## The claim in Lean 4

```lean
import Mathlib

open MeasureTheory

abbrev Space := EuclideanSpace ℝ (Fin 3)

/-- `N` quantum particles: their masses, their potential energy, and a condition on their wave function. -/
structure Particles (N : ℕ) where
  mass : Fin N → ℝ
  potential : (Fin N → Space) → ℝ
  Allowed : ((Fin N → Space) → ℝ) → Prop

def Particles.IsState {N : ℕ} (S : Particles N) (ψ : (Fin N → Space) → ℝ) : Prop :=
  ContDiff ℝ (⊤ : ℕ∞) ψ ∧ HasCompactSupport ψ ∧ S.Allowed ψ ∧ ∫ x, ψ x ^ 2 = 1

noncomputable def kinetic {N : ℕ} (mass : Fin N → ℝ) (ψ : (Fin N → Space) → ℝ)
    (x : Fin N → Space) : ℝ :=
  ∑ i, ∑ k, fderiv ℝ ψ x (Pi.single i (EuclideanSpace.single k 1)) ^ 2 / (2 * mass i)

noncomputable def Particles.energy {N : ℕ} (S : Particles N) (ψ : (Fin N → Space) → ℝ) : ℝ :=
  ∫ x, (kinetic S.mass ψ x + S.potential x * ψ x ^ 2)

noncomputable def Particles.groundEnergy {N : ℕ} (S : Particles N) : ℝ :=
  sInf (S.energy '' {ψ | S.IsState ψ})

/-- The Pauli principle for electrons, of which the first `up` have spin up and the rest spin down. -/
def Pauli {N : ℕ} (up : ℕ) (ψ : (Fin N → Space) → ℝ) : Prop :=
  ∀ i j : Fin N, i ≠ j → (i.val < up ↔ j.val < up) → ∀ x, ψ (x ∘ Equiv.swap i j) = -ψ x

/-- The Coulomb energy of electrons at `x`, among nuclei given as (charge, position). -/
noncomputable def coulomb {N : ℕ} (nuclei : List (ℝ × Space)) (x : Fin N → Space) : ℝ :=
  ∑ i, ((∑ j ∈ Finset.Iio i, 1 / ‖x i - x j‖) - (nuclei.map fun n => n.1 / ‖x i - n.2‖).sum)

/-- The Coulomb repulsion of the nuclei, with each pair counted once. -/
noncomputable def nuclearRepulsion : List (ℝ × Space) → ℝ
  | [] => 0
  | n :: rest => (rest.map fun m => n.1 * m.1 / ‖n.2 - m.2‖).sum + nuclearRepulsion rest

/-- `N` electrons, `up` of them with spin up, among fixed nuclei. -/
noncomputable def molecule (N up : ℕ) (nuclei : List (ℝ × Space)) : Particles N where
  mass _ := 1
  potential x := coulomb nuclei x + nuclearRepulsion nuclei
  Allowed := Pauli up

/-- The same particles, with a further condition on their wave function. -/
def Particles.restrict {N : ℕ} (S : Particles N) (P : ((Fin N → Space) → ℝ) → Prop) : Particles N :=
  { S with Allowed := fun ψ => S.Allowed ψ ∧ P ψ }

/-- The same particles, with `V` added to their potential energy. -/
def Particles.perturb {N : ℕ} (S : Particles N) (V : (Fin N → Space) → ℝ) : Particles N :=
  { S with potential := fun x => S.potential x + V x }

/-- The energy levels, by the min-max principle. They are counted from 0, with multiplicity. -/
noncomputable def Particles.level {N : ℕ} (S : Particles N) (k : ℕ) : ℝ :=
  sInf {E | ∃ ψ : Fin (k + 1) → (Fin N → Space) → ℝ, ∀ c : Fin (k + 1) → ℝ, ∑ a, c a ^ 2 = 1 →
    S.IsState (∑ a, c a • ψ a) ∧ S.energy (∑ a, c a • ψ a) ≤ E}

noncomputable def mean {N : ℕ} (f ψ : (Fin N → Space) → ℝ) : ℝ :=
  ∫ x, f x * ψ x ^ 2

/-- The value of `A` in the ground state, or its least value if there are several: the lower limit of
`A ψ` as the energy of `ψ` tends to the lowest. -/
noncomputable def Particles.groundValue {N : ℕ} (S : Particles N) (A : ((Fin N → Space) → ℝ) → ℝ) : ℝ :=
  sSup {a | ∃ ε > 0, ∀ ψ, S.IsState ψ → S.energy ψ ≤ S.groundEnergy + ε → a ≤ A ψ}

noncomputable def nuclei : List (ℝ × Space) :=
  [(4, !₂[0, 3.169, 0.577]), (5, !₂[0, 0, -0.973]), (4, !₂[0, -3.169, 0.577]),
   (1, !₂[0, 5.398, 1.756]), (1, !₂[0, 0, -3.266]), (1, !₂[0, -5.398, 1.756])]

noncomputable def quantity : ℝ :=
  (molecule 15 8 nuclei).groundEnergy
    - (molecule 16 8 nuclei).groundEnergy

def Claim (bound : ℝ) : Prop :=
  bound ≤ quantity
```

No numerical facts are assumed, so `Facts` below is just `True`.

## Proof

Comments that start with `-->` or `/->` are Lean's own output: what is new in the first goal and its hypotheses before the next tactic, apart from very long entries. In them, … is a subterm that hasn't changed since that goal or hypothesis was last shown.

```lean
-- Left out here: 1127 repetitive declarations (Config, unit, unitOf, …, radialSturmian_spectrum).
section
section
open QM
lemma wcut (p:ℝ→ℝ) (hp:Continuous p) (R:ℝ) (c:Space) : Weight fun x:Space => if ‖x-c‖≤R then p ‖x-c‖ else 0 := by
  have h : Integrable ((Metric.closedBall c R).indicator fun x:Space=>p ‖x-c‖) := (integrable_indicator_iff measurableSet_closedBall).2 (ContinuousOn.integrableOn_compact (isCompact_closedBall _ _) (by fun_prop))
  refine ⟨0,h.congr (.of_forall fun x=>?_)⟩
  --> x : Space
  --> ⊢ (Metric.closedBall c R).indicator (fun x => p ‖x - c‖) x = (fun x => (fun x => …) x / (1 + ‖x‖) ^ 0) x
  simp [Set.indicator,dist_eq_norm]
noncomputable def cut (R r v:ℝ) := if r≤R then v else 0
lemma ballb (R Z:ℝ) (p:ℝ→ℝ) (L:ℝ→ℝ) (hp:ContDiff ℝ 1 p) (h0:Z+R*p R=0)
 (hL:∀r,L r= -p r-(p r+r*deriv p r)/2+(Z+r*p r)^2/2) (c:Space) {u:Space→ℝ} (hu:Test u) :
 ∃ w V:Space→ℝ, Weight w ∧ Weight V ∧ (∫x,V x*u x^2)≤(∫x,w x*gradSq u x) ∧
 (∀x,w x=cut R ‖x-c‖ 1) ∧ ∀x, Z/‖x-c‖-V x/2=if ‖x-c‖≤R then L ‖x-c‖ else Z/‖x-c‖ := by
  have pc:=hp.continuous
  --> pc : Continuous p
  have dc:=hp.continuous_deriv le_rfl
  --> dc : Continuous (deriv p)
  have lc:Continuous L := by rw [funext hL]; /-> ⊢ Continuous fun x => -p x - (p x + x * deriv p x) / 2 + (Z + x * p x) ^ 2 / 2 -/ fun_prop
  have w:=wcut (fun _=>1) (by fun_prop) R c
  --> w : Weight fun x => if ‖x - c‖ ≤ R then 1 else 0
  have k (q:ℝ→ℝ) (hq:Continuous q) (z:ℝ): Weight fun x:Space=>cut R ‖x-c‖ (z/‖x-c‖+q ‖x-c‖) := by
    obtain ⟨n,h⟩ : Weight fun x:Space=>z/‖x-c‖ := by fun_prop
    have a:Weight fun x:Space=>cut R ‖x-c‖ (z/‖x-c‖) := ⟨n,(h.indicator (measurableSet_closedBall (x:=c) (ε:=R))).congr (.of_forall fun x=>by simp [cut,Set.indicator,dist_eq_norm,ite_div])⟩
    convert a.add (wcut q hq R c) using 2
    --> ⊢ cut R ‖x✝ - c‖ (z / ‖x✝ - c‖ + q ‖x✝ - c‖) = cut R ‖x✝ - c‖ (z / ‖x✝ - c‖) + if ‖x✝ - c‖ ≤ R then q ‖x✝ - c‖ else 0
    unfold cut; /-> ⊢ (if ‖x✝ - c‖ ≤ R then z / ‖x✝ - c‖ + q ‖x✝ - c‖ else 0) = (if ‖x✝ - c‖ ≤ R then z / ‖x✝ - c‖ else 0) + … -/ split_ifs <;> simp
  have v:=k (fun r=> -2*L r) (by fun_prop) (2*Z)
  --> v : Weight fun x => cut R ‖x - c‖ (2 * Z / ‖x - c‖ + -2 * L ‖x - c‖)
  refine ⟨_,_,w,v,?_,fun _=>rfl,fun x=>by unfold cut; /-> x : Space  ⊢ Z / ‖x - c‖ - (if ‖x - c‖ ≤ R then 2 * Z / ‖x - c‖ + -2 * L ‖x - c‖ else 0) / 2 = … -/ split_ifs <;> ring⟩
  --> ⊢ ∫ (x : Space), cut R ‖x - c‖ (2 * Z / ‖x - c‖ + -2 * L ‖x - c‖) * u x ^ 2 ≤ ∫ (x : Space), (if ‖x - c‖ ≤ R then 1 else 0) * gradSq u x
  refine barta_radial (g:=fun r=>if r≤R then Z+r*p r else 0) (g':=fun r=>if r≤R then p r+r*deriv p r else 0) hu c (Set.countable_singleton R) ?_ ?_ ?_ (wcut (fun r=>p r+r*deriv p r) (by fun_prop) R c) w v ?_
  --> ⊢ ContinuousOn (fun r => if r ≤ R then Z + r * p r else 0) (Set.Ioi 0)
  · exact (Continuous.if_le (by fun_prop) continuous_const continuous_id continuous_const (by rintro x rfl; exact h0)).continuousOn
  --> ⊢ ∀ r > 0, r ∉ {R} → HasDerivAt (fun r => if r ≤ R then Z + r * p r else 0) (if r ≤ R then p r + r * deriv p r else 0) r
  · intro r _ h
    --> r : ℝ;  a✝ : r > 0;  h : r ∉ {R}
    rcases lt_or_gt_of_ne (show r≠R from h) with h|h
    --> h : r < R
    · have a:=((hasDerivAt_id' r).fun_mul (hp.differentiable (by simp) r).hasDerivAt).const_add Z
      --> a : HasDerivAt (fun x => Z + x * p x) (1 * p r + r * deriv p r) r
      rw [one_mul] at a
      --> a : HasDerivAt (fun x => Z + x * p x) (p r + r * deriv p r) r
      rw [if_pos h.le]
      --> ⊢ HasDerivAt (fun r => if r ≤ R then Z + r * p r else 0) (p r + r * deriv p r) r
      exact a.congr_of_eventuallyEq ((eventually_lt_nhds h).mono fun y h=>if_pos h.le)
    --> h : R < r
    · rw [if_neg h.not_ge]
      --> ⊢ HasDerivAt (fun r => if r ≤ R then Z + r * p r else 0) 0 r
      exact (hasDerivAt_const r (0:ℝ)).congr_of_eventuallyEq ((eventually_gt_nhds h).mono fun y h=>if_neg h.not_ge)
  --> ⊢ Weight fun x => (if ‖x - c‖ ≤ R then Z + ‖x - c‖ * p ‖x - c‖ else 0) / ‖x - c‖
  · obtain ⟨n,h⟩:=k p pc Z
    --> n : ℕ
    --> h : Integrable (fun x => (fun x => cut R ‖x - c‖ (Z / ‖x - c‖ + p ‖x - c‖)) x / (1 + ‖x‖) ^ n) volume
    refine ⟨n,h.congr ?_⟩
    --> ⊢ (fun x => (fun x => cut R ‖x - c‖ (Z / ‖x - c‖ + p ‖x - c‖)) x / (1 + ‖x‖) ^ n) =ᵐ[volume] fun x => (fun x => …) x / (1 + ‖x‖) ^ n
    filter_upwards [Measure.ae_ne volume c] with x hx
    --> x : Space;  hx : x ≠ c  ⊢ … / (1 + ‖x‖) ^ n = … / (1 + ‖x‖) ^ n
    have:‖x-c‖≠0 := by simpa [sub_eq_zero] using hx
    unfold cut; split_ifs
    --> h✝ : ‖x - c‖ ≤ R
    --> ⊢ (Z / ‖x - c‖ + p ‖x - c‖) / (1 + ‖x‖) ^ n = (Z + ‖x - c‖ * p ‖x - c‖) / ‖x - c‖ / (1 + ‖x‖) ^ n
    · field_simp
    --> h✝ : ¬‖x - c‖ ≤ R  ⊢ 0 / (1 + ‖x‖) ^ n = 0 / ‖x - c‖ / (1 + ‖x‖) ^ n
    · simp
  --> ⊢ ∀ (x : Space), ∀ r > 0, ‖x - c‖ = r → (0 ≤ if ‖x - c‖ ≤ R then 1 else 0) ∧ ((if ‖x - c‖ ≤ R then 1 else 0) = 0 → (if r ≤ R then Z + r * p r else 0) = 0) ∧ … ≤ (if r ≤ R then p r + r * deriv p r else 0) + (2 * if r ≤ R then Z + r * p r else 0) / r - (if r ≤ R then Z + r * p r else 0) ^ 2 / if ‖x - c‖ ≤ R then 1 else 0
  · intro x r hr e
    --> x : Space;  r : ℝ;  hr : r > 0;  e : ‖x - c‖ = r
    simp only [e,cut,hL]; split_ifs
    --> h✝ : r ≤ R
    --> ⊢ 0 ≤ 1 ∧ (1 = 0 → Z + r * p r = 0) ∧ 2 * Z / r + -2 * (-p r - (p r + r * deriv p r) / 2 + (Z + r * p r) ^ 2 / 2) ≤ p r + r * deriv p r + 2 * (Z + r * p r) / r - (Z + r * p r) ^ 2 / 1
    · refine ⟨by simp,by simp,le_of_eq ?_⟩
      --> ⊢ 2 * Z / r + -2 * (-p r - (p r + r * deriv p r) / 2 + (Z + r * p r) ^ 2 / 2) = p r + r * deriv p r + 2 * (Z + r * p r) / r - (Z + r * p r) ^ 2 / 1
      field_simp; /-> ⊢ 2 * Z + -(r * (-(2 * p r) - (p r + r * deriv p r) + (Z + r * p r) ^ 2)) = r * (p r + r * deriv p r) + 2 * (Z + r * p r) - r * (Z + r * p r) ^ 2 -/ ring
    --> h✝ : ¬r ≤ R  ⊢ 0 ≤ 0 ∧ (0 = 0 → 0 = 0) ∧ 0 ≤ 0 + 2 * 0 / r - 0 ^ 2 / 0
    · simp
lemma far {U R r l Z:ℝ} (h:U=if r≤R then l else Z/r) (t:ℝ) (a:t≤r) (b:R<t∧0<t∧0≤Z) : U≤Z/t := by
  rw [h,if_neg (by linarith [b.1])]; /-> ⊢ Z / r ≤ Z / t -/ exact div_le_div_of_nonneg_left b.2.2 b.2.1 a
lemma tri (x a b:Space) (d:ℝ) (h:d^2≤∑k,(a k-b k)^2) : d≤‖x-a‖+‖x-b‖ := by
  have k:=dist_triangle_left a b x
  rw [EuclideanSpace.dist_eq a b] at k
  simp only [dist_eq_norm,Real.norm_eq_abs,sq_abs] at k
  exact (Real.le_sqrt_of_sq_le h).trans k
noncomputable def c0:Space := !₂[0, 3.169, 0.577]
lemma p0 (r:ℝ) (a:0≤r) (b:r≤(1:ℝ)): (8*r^4 - 16*r^2 + 8*r + 8:ℝ)≤(91/10:ℝ) := by
  (rcases le_total r (1/2:ℝ) with h|h; (rcases le_total r (1/4:ℝ) with h|h; (have k := (show ∀ a b:ℝ,0≤a→0≤b→0≤(1408/5:ℝ)*a^0*b^4+(3072/5:ℝ)*a^1*b^3+(2048/5:ℝ)*a^2*b^2+(512/5:ℝ)*a^3*b^1+(88/5:ℝ)*a^4*b^0 by intros; positivity) (r-(0:ℝ)) ((1/4:ℝ)-r) (by linarith) (by linarith); linarith only [k]); (have k := (show ∀ a b:ℝ,0≤a→0≤b→0≤(88/5:ℝ)*a^0*b^4+(192/5:ℝ)*a^1*b^3+(1088/5:ℝ)*a^2*b^2+(1792/5:ℝ)*a^3*b^1+(768/5:ℝ)*a^4*b^0 by intros; positivity) (r-(1/4:ℝ)) ((1/2:ℝ)-r) (by linarith) (by linarith); linarith only [k])); /-> h : 1 / 2 ≤ r -/ (have k := (show ∀ a b:ℝ,0≤a→0≤b→0≤(48/5:ℝ)*a^0*b^4+(352/5:ℝ)*a^1*b^3+(848/5:ℝ)*a^2*b^2+(672/5:ℝ)*a^3*b^1+(88/5:ℝ)*a^4*b^0 by intros; positivity) (r-(1/2:ℝ)) ((1:ℝ)-r) (by linarith) (by linarith); /-> k : 0 ≤ 48 / 5 * (r - 1 / 2) ^ 0 * (1 - r) ^ 4 + 352 / 5 * (r - 1 / 2) ^ 1 * (1 - r) ^ 3 + 848 / 5 * (r - 1 / 2) ^ 2 * (1 - r) ^ 2 + 672 / 5 * (r - 1 / 2) ^ 3 * (1 - r) ^ 1 + 88 / 5 * (r - 1 / 2) ^ 4 * (1 - r) ^ 0 -/ linarith only [k]))
noncomputable def c1:Space := !₂[0, 0, -0.973]
lemma p1 (r:ℝ) (a:0≤r) (b:r≤(7/5:ℝ)): (24882854049*r^14/39200000000 - 139200783579*r^13/49000000000 + 371257090137*r^12/122500000000 + 136444084659*r^11/70000000000 - 111869306613*r^10/24500000000 + 33488066427*r^9/17500000000 + 924981324861*r^8/980000000000 + 61494241479*r^7/12250000000 - 4245093681593*r^6/245000000000 + 2232378803651*r^5/245000000000 + 1921326702849*r^4/245000000000 - 29861920943*r^3/3500000000 + 491749023089*r^2/245000000000 - 79173*r/70000 + … (the rest is mostly numbers)
noncomputable def c2:Space := !₂[0, -3.169, 0.577]
lemma p2 (r:ℝ) (a:0≤r) (b:r≤(1:ℝ)): (8*r^4 - 16*r^2 + 8*r + 8:ℝ)≤(91/10:ℝ) := …  -- left out, as it's much like another proof
noncomputable def c3:Space := !₂[0, 5.398, 1.756]
lemma p3 (r:ℝ) (a:0≤r) (b:r≤(1/2:ℝ)): (8*r^4 - 4*r^2 + 8*r + 1/2:ℝ)≤(41/10:ℝ) := by
  (have k := (show ∀ a b:ℝ,0≤a→0≤b→0≤(288/5:ℝ)*a^0*b^4+(832/5:ℝ)*a^1*b^3+(848/5:ℝ)*a^2*b^2+(352/5:ℝ)*a^3*b^1+(8/5:ℝ)*a^4*b^0 by intros; positivity) (r-(0:ℝ)) ((1/2:ℝ)-r) (by linarith) (by linarith); /-> k : 0 ≤ 288 / 5 * (r - 0) ^ 0 * (1 / 2 - r) ^ 4 + 832 / 5 * (r - 0) ^ 1 * (1 / 2 - r) ^ 3 + 848 / 5 * (r - 0) ^ 2 * (1 / 2 - r) ^ 2 + 352 / 5 * (r - 0) ^ 3 * (1 / 2 - r) ^ 1 + 8 / 5 * (r - 0) ^ 4 * (1 / 2 - r) ^ 0 -/ linarith only [k])
noncomputable def c4:Space := !₂[0, 0, -3.266]
lemma p4 (r:ℝ) (a:0≤r) (b:r≤(1/2:ℝ)): (8*r^4 - 4*r^2 + 8*r + 1/2:ℝ)≤(41/10:ℝ) := …  -- left out, as it's much like another proof
noncomputable def c5:Space := !₂[0, -5.398, 1.756]
lemma p5 (r:ℝ) (a:0≤r) (b:r≤(1/2:ℝ)): (8*r^4 - 4*r^2 + 8*r + 1/2:ℝ)≤(41/10:ℝ) := …  -- left out, as it's much like another proof
lemma ws {r0 r1 r2 r3 r4 r5:ℝ} (d10:(3527/1000:ℝ)≤r1+r0) (d20:(6337/1000:ℝ)≤r2+r0) (d21:(3527/1000:ℝ)≤r2+r1) (d30:(2521/1000:ℝ)≤r3+r0) (d31:(756/125:ℝ)≤r3+r1) (d32:(8647/1000:ℝ)≤r3+r2) (d40:(4981/1000:ℝ)≤r4+r0) (d41:(573/250:ℝ)≤r4+r1) (d42:(4981/1000:ℝ)≤r4+r2) (d43:(1843/250:ℝ)≤r4+r3) (d50:(8647/1000:ℝ)≤r5+r0) (d51:(756/125:ℝ)≤r5+r1) (d52:(2521/1000:ℝ)≤r5+r2) (d53:(2159/200:ℝ)≤r5+r3) (d54:(1843/250:ℝ)≤r5+r4): cut (1:ℝ) r0 1+cut (7/5:ℝ) r1 1+cut (1:ℝ) r2 1+cut (1/2:ℝ) r3 1+cut (1/2:ℝ) r4 1+cut (1/2:ℝ) r5 1≤1 := by
  unfold cut; /-> ⊢ ((((((if r0 ≤ 1 then 1 else 0) + if r1 ≤ 7 / 5 then 1 else 0) + if r2 ≤ 1 then 1 else 0) + if r3 ≤ 1 / 2 then 1 else 0) + if r4 ≤ 1 / 2 then 1 else 0) + if r5 ≤ 1 / 2 then 1 else 0) ≤ 1 -/ split_ifs <;> linarith
lemma us {r0 U0 r1 U1 r2 U2 r3 U3 r4 U4 r5 U5:ℝ} (d10:(3527/1000:ℝ)≤r1+r0) (d20:(6337/1000:ℝ)≤r2+r0) (d21:(3527/1000:ℝ)≤r2+r1) (d30:(2521/1000:ℝ)≤r3+r0) (d31:(756/125:ℝ)≤r3+r1) (d32:(8647/1000:ℝ)≤r3+r2) (d40:(4981/1000:ℝ)≤r4+r0) (d41:(573/250:ℝ)≤r4+r1) (d42:(4981/1000:ℝ)≤r4+r2) (d43:(1843/250:ℝ)≤r4+r3) (d50:(8647/1000:ℝ)≤r5+r0) (d51:(756/125:ℝ)≤r5+r1) (d52:(2521/1000:ℝ)≤r5+r2) (d53:(2159/200:ℝ)≤r5+r3) (d54:(1843/250:ℝ)≤r5+r4) (n0:0≤r0) (n1:0≤r1) (n2:0≤r2) (n3:0≤r3) (n4:0≤r4) (n5:0≤r5) (e0:U0=if r0≤(1:ℝ) then (8*r0^4 - 16*r0^2 + 8*r0 + 8:ℝ) else 4/r0) (e1:U1=if r1≤(7/5:ℝ) then (24882854049*r1^14/39200000000 - 139200783579*r1^13/49000000000 + 371257090137*r1^12/122500000000 + 136444084659*r1^11/70000000000 - 111869306613*r1^10/24500000000 + 33488066427*r1^9/17500000000 + 924981324861*r1^8/980000000000 + 61494241479*r1^7/12250000000 - 4245093681593*r1^6/245000000000 + 2232378803651*r1^5/245000000000 + 1921326702849*r1^4/245000000000 - 29861920943*r1^3/3500000000 + 491749023089*r1^2/245000000000 - 79173*r1/70000 + 8998901/700000:ℝ) else 5/r1) (e2:U2=if r2≤(1:ℝ) then (8*r2^4 - 16*r2^2 + 8*r2 + 8:ℝ) else 4/r2) (e3:U3=if r3≤(1/2:ℝ) then (8*r3^4 - 4*r3^2 + 8*r3 + 1/2:ℝ) else 1/r3) (e4:U4=if r4≤(1/2:ℝ) then (8*r4^4 - 4*r4^2 + 8*r4 + 1/2:ℝ) else 1/r4) (e5:U5=if r5≤(1/2:ℝ) then (8*r5^4 - 4*r5^2 + 8*r5 + 1/2:ℝ) else 1/r5): U0+U1+U2+U3+U4+U5≤15.895 := by
  by_cases h1:r1≤7/5
  · rw [if_pos h1] at e1
    have k0:U0≤(4000000000*r1^2/26459303583 + 4000000*r1/12439729 + 4000/3527:ℝ) := by
      refine (far e0 ((3527/1000:ℝ)-r1) (by linarith only [d10]) ⟨by linarith only [h1],by linarith only [h1],by norm_num⟩).trans ?_
      rw [div_le_iff₀ (by linarith only [h1])]
      linarith only [mul_nonneg (sq_nonneg r1) (sub_nonneg.2 h1)]
    have k2:U2≤(4000000000*r1^2/26459303583 + 4000000*r1/12439729 + 4000/3527:ℝ) := by
      refine (far e2 ((3527/1000:ℝ)-r1) (by linarith only [d21]) ⟨by linarith only [h1],by linarith only [h1],by norm_num⟩).trans ?_
      rw [div_le_iff₀ (by linarith only [h1])]
      linarith only [mul_nonneg (sq_nonneg r1) (sub_nonneg.2 h1)]
    have k3:U3≤(1953125*r1^2/332062416 + 15625*r1/571536 + 125/756:ℝ) := by
      refine (far e3 ((756/125:ℝ)-r1) (by linarith only [d31]) ⟨by linarith only [h1],by linarith only [h1],by norm_num⟩).trans ?_
      rw [div_le_iff₀ (by linarith only [h1])]
      linarith only [mul_nonneg (sq_nonneg r1) (sub_nonneg.2 h1)]
    have k4:U4≤(15625000*r1^2/73217367 + 62500*r1/328329 + 250/573:ℝ) := by
      refine (far e4 ((573/250:ℝ)-r1) (by linarith only [d41]) ⟨by linarith only [h1],by linarith only [h1],by norm_num⟩).trans ?_
      rw [div_le_iff₀ (by linarith only [h1])]
      linarith only [mul_nonneg (sq_nonneg r1) (sub_nonneg.2 h1)]
    have k5:U5≤(1953125*r1^2/332062416 + 15625*r1/571536 + 125/756:ℝ) := by
      refine (far e5 ((756/125:ℝ)-r1) (by linarith only [d51]) ⟨by linarith only [h1],by linarith only [h1],by norm_num⟩).trans ?_
      rw [div_le_iff₀ (by linarith only [h1])]
      linarith only [mul_nonneg (sq_nonneg r1) (sub_nonneg.2 h1)]
    linarith only [k0,k2,k3,k4,k5,e1,p1 r1 n1 h1]
  by_cases h0:r0≤(17/10:ℝ)
  · have k0:U0≤(91/10:ℝ) := by
      rw [e0]; split_ifs with h
      · exact p0 _ n0 h
      · rw [div_le_iff₀] <;> linarith only [h]
    have k1:=far e1 (1827/1000:ℝ) (by linarith only [h0,d10]) (by norm_num)
    have k2:=far e2 (4637/1000:ℝ) (by linarith only [h0,d20]) (by norm_num)
    have k3:=far e3 (821/1000:ℝ) (by linarith only [h0,d30]) (by norm_num)
    have k4:=far e4 (3281/1000:ℝ) (by linarith only [h0,d40]) (by norm_num)
    have k5:=far e5 (6947/1000:ℝ) (by linarith only [h0,d50]) (by norm_num)
    linarith only [k0,k1,k2,k3,k4,k5]
  by_cases h2:r2≤(17/10:ℝ)
  · have k2:U2≤(91/10:ℝ) := by
      rw [e2]; split_ifs with h
      · exact p2 _ n2 h
      · rw [div_le_iff₀] <;> linarith only [h]
    have k0:=far e0 (4637/1000:ℝ) (by linarith only [h2,d20]) (by norm_num)
    have k1:=far e1 (1827/1000:ℝ) (by linarith only [h2,d21]) (by norm_num)
    have k3:=far e3 (6947/1000:ℝ) (by linarith only [h2,d32]) (by norm_num)
    have k4:=far e4 (3281/1000:ℝ) (by linarith only [h2,d42]) (by norm_num)
    have k5:=far e5 (821/1000:ℝ) (by linarith only [h2,d52]) (by norm_num)
    linarith only [k0,k1,k2,k3,k4,k5]
  by_cases h3:r3≤(4/5:ℝ)
  · have k3:U3≤(41/10:ℝ) := by
      rw [e3]; split_ifs with h
      · exact p3 _ n3 h
      · rw [div_le_iff₀] <;> linarith only [h]
    have k0:=far e0 (1721/1000:ℝ) (by linarith only [h3,d30]) (by norm_num)
    have k1:=far e1 (656/125:ℝ) (by linarith only [h3,d31]) (by norm_num)
    have k2:=far e2 (7847/1000:ℝ) (by linarith only [h3,d32]) (by norm_num)
    have k4:=far e4 (1643/250:ℝ) (by linarith only [h3,d43]) (by norm_num)
    have k5:=far e5 (1999/200:ℝ) (by linarith only [h3,d53]) (by norm_num)
    linarith only [k0,k1,k2,k3,k4,k5]
  by_cases h4:r4≤(4/5:ℝ)
  · have k4:U4≤(41/10:ℝ) := by
      rw [e4]; split_ifs with h
      … (18 more lines like those above)
    linarith only [k0,k1,k2,k3,k4,k5]
  have k0:=far e0 _ (not_le.1 h0).le (by norm_num)
  have k2:=far e2 _ (not_le.1 h2).le (by norm_num)
  have k3:=far e3 _ (not_le.1 h3).le (by norm_num)
  have k4:=far e4 _ (not_le.1 h4).le (by norm_num)
  have k5:=far e5 _ (not_le.1 h5).le (by norm_num)
  have k1:U1≤4 := by rw [e1,if_neg h1,div_le_iff₀] <;> linarith only [h1]
  linarith only [k0,k1,k2,k3,k4,k5]
noncomputable def att (x:Space):ℝ := 4/‖x-c0‖+5/‖x-c1‖+4/‖x-c2‖+1/‖x-c3‖+1/‖x-c4‖+1/‖x-c5‖
@[fun_prop] lemma watt:Weight att := by unfold att; /-> ⊢ Weight fun x => 4 / ‖x - c0‖ + 5 / ‖x - c1‖ + 4 / ‖x - c2‖ + 1 / ‖x - c3‖ + 1 / ‖x - c4‖ + 1 / ‖x - c5‖ -/ fun_prop
lemma oneb {u:Space→ℝ} (hu:Test u): 2*(∫x,att x*u x^2)≤(∫x,1*gradSq u x)+(2*15.895)*∫x,u x^2 := by
  obtain ⟨w0,V0,a0,b0,i0,e0,f0⟩:=ballb (1:ℝ) 4 (fun r=>(0:ℝ)*r^0+(-4:ℝ)*r^1) (fun r=>(8*r^4 - 16*r^2 + 8*r + 8:ℝ)) (by fun_prop) (by norm_num) (fun r=>by rw [(((hasDerivAt_pow 0 r).const_mul (0:ℝ)).fun_add ((hasDerivAt_pow 1 r).const_mul (-4:ℝ))).deriv]; norm_num; ring) c0 hu
  --> w0 V0 : Space → ℝ;  a0 : Weight w0;  b0 : Weight V0
  --> i0 : ∫ (x : Space), V0 x * u x ^ 2 ≤ ∫ (x : Space), w0 x * gradSq u x
  --> e0 : ∀ (x : Space), w0 x = cut 1 ‖x - c0‖ 1
  --> f0 : ∀ (x : Space), 4 / ‖x - c0‖ - V0 x / 2 = if ‖x - c0‖ ≤ 1 then 8 * ‖x - c0‖ ^ 4 - 16 * ‖x - c0‖ ^ 2 + 8 * ‖x - c0‖ + 8 else 4 / ‖x - c0‖
  obtain ⟨w1,V1,a1,b1,i1,e1,f1⟩:=ballb (7/5:ℝ) 5 (fun r=>(-82967/350000:ℝ)*r^0+(-271/10000:ℝ)*r^1+(-74009/87500:ℝ)*r^2+(1005507/700000:ℝ)*r^3+(-45909/350000:ℝ)*r^4+(-882453/350000:ℝ)*r^5+(157743/140000:ℝ)*r^6) (fun r=>(24882854049*r^14/39200000000 - 139200783579*r^13/49000000000 + 371257090137*r^12/122500000000 + 136444084659*r^11/70000000000 - 111869306613*r^10/24500000000 + 33488066427*r^9/17500000000 + 924981324861*r^8/980000000000 + 61494241479*r^7/12250000000 - 4245093681593*r^6/245000000000 + 2232378803651*r^5/245000000000 + 1921326702849*r^4/245000000000 - 29861920943*r^3/3500000000 + 491749023089*r^2/245000000000 - 79173*r/70000 + 8998901/700000:ℝ)) (by fun_prop) (by norm_num) (fun r=>by rw [((((((((hasDerivAt_pow 0 r).const_mul (-82967/350000:ℝ)).fun_add ((hasDerivAt_pow 1 r).const_mul (-271/10000:ℝ))).fun_add ((hasDerivAt_pow 2 r).const_mul (-74009/87500:ℝ))).fun_add ((hasDerivAt_pow 3 r).const_mul (1005507/700000:ℝ))).fun_add ((hasDerivAt_pow 4 r).const_mul (-45909/350000:ℝ))).fun_add ((hasDerivAt_pow 5 r).const_mul (-882453/350000:ℝ))).fun_add ((hasDerivAt_pow 6 r).const_mul (157743/140000:ℝ))).deriv]; norm_num; ring) c1 hu
  --> w1 V1 : Space → ℝ;  a1 : Weight w1;  b1 : Weight V1
  --> i1 : ∫ (x : Space), V1 x * u x ^ 2 ≤ ∫ (x : Space), w1 x * gradSq u x
  --> e1 : ∀ (x : Space), w1 x = cut (7 / 5) ‖x - c1‖ 1
  obtain ⟨w2,V2,a2,b2,i2,e2,f2⟩:=ballb (1:ℝ) 4 (fun r=>(0:ℝ)*r^0+(-4:ℝ)*r^1) (fun r=>(8*r^4 - 16*r^2 + 8*r + 8:ℝ)) (by fun_prop) (by norm_num) (fun r=>by rw [(((hasDerivAt_pow 0 r).const_mul (0:ℝ)).fun_add ((hasDerivAt_pow 1 r).const_mul (-4:ℝ))).deriv]; norm_num; ring) c2 hu
  --> w2 V2 : Space → ℝ;  a2 : Weight w2;  b2 : Weight V2
  --> i2 : ∫ (x : Space), V2 x * u x ^ 2 ≤ ∫ (x : Space), w2 x * gradSq u x
  --> e2 : ∀ (x : Space), w2 x = cut 1 ‖x - c2‖ 1
  --> f2 : ∀ (x : Space), 4 / ‖x - c2‖ - V2 x / 2 = if ‖x - c2‖ ≤ 1 then 8 * ‖x - c2‖ ^ 4 - 16 * ‖x - c2‖ ^ 2 + 8 * ‖x - c2‖ + 8 else 4 / ‖x - c2‖
  obtain ⟨w3,V3,a3,b3,i3,e3,f3⟩:=ballb (1/2:ℝ) 1 (fun r=>(0:ℝ)*r^0+(-4:ℝ)*r^1) (fun r=>(8*r^4 - 4*r^2 + 8*r + 1/2:ℝ)) (by fun_prop) (by norm_num) (fun r=>by rw [(((hasDerivAt_pow 0 r).const_mul (0:ℝ)).fun_add ((hasDerivAt_pow 1 r).const_mul (-4:ℝ))).deriv]; norm_num; ring) c3 hu
  --> w3 V3 : Space → ℝ;  a3 : Weight w3;  b3 : Weight V3
  --> i3 : ∫ (x : Space), V3 x * u x ^ 2 ≤ ∫ (x : Space), w3 x * gradSq u x
  --> e3 : ∀ (x : Space), w3 x = cut (1 / 2) ‖x - c3‖ 1
  --> f3 : ∀ (x : Space), 1 / ‖x - c3‖ - V3 x / 2 = if ‖x - c3‖ ≤ 1 / 2 then 8 * ‖x - c3‖ ^ 4 - 4 * ‖x - c3‖ ^ 2 + 8 * ‖x - c3‖ + 1 / 2 else 1 / ‖x - c3‖
  obtain ⟨w4,V4,a4,b4,i4,e4,f4⟩:=ballb (1/2:ℝ) 1 (fun r=>(0:ℝ)*r^0+(-4:ℝ)*r^1) (fun r=>(8*r^4 - 4*r^2 + 8*r + 1/2:ℝ)) (by fun_prop) (by norm_num) (fun r=>by rw [(((hasDerivAt_pow 0 r).const_mul (0:ℝ)).fun_add ((hasDerivAt_pow 1 r).const_mul (-4:ℝ))).deriv]; norm_num; ring) c4 hu
  --> w4 V4 : Space → ℝ;  a4 : Weight w4;  b4 : Weight V4
  --> i4 : ∫ (x : Space), V4 x * u x ^ 2 ≤ ∫ (x : Space), w4 x * gradSq u x
  --> e4 : ∀ (x : Space), w4 x = cut (1 / 2) ‖x - c4‖ 1
  --> f4 : ∀ (x : Space), 1 / ‖x - c4‖ - V4 x / 2 = if ‖x - c4‖ ≤ 1 / 2 then 8 * ‖x - c4‖ ^ 4 - 4 * ‖x - c4‖ ^ 2 + 8 * ‖x - c4‖ + 1 / 2 else 1 / ‖x - c4‖
  obtain ⟨w5,V5,a5,b5,i5,e5,f5⟩:=ballb (1/2:ℝ) 1 (fun r=>(0:ℝ)*r^0+(-4:ℝ)*r^1) (fun r=>(8*r^4 - 4*r^2 + 8*r + 1/2:ℝ)) (by fun_prop) (by norm_num) (fun r=>by rw [(((hasDerivAt_pow 0 r).const_mul (0:ℝ)).fun_add ((hasDerivAt_pow 1 r).const_mul (-4:ℝ))).deriv]; norm_num; ring) c5 hu
  --> w5 V5 : Space → ℝ;  a5 : Weight w5;  b5 : Weight V5
  --> i5 : ∫ (x : Space), V5 x * u x ^ 2 ≤ ∫ (x : Space), w5 x * gradSq u x
  --> e5 : ∀ (x : Space), w5 x = cut (1 / 2) ‖x - c5‖ 1
  --> f5 : ∀ (x : Space), 1 / ‖x - c5‖ - V5 x / 2 = if ‖x - c5‖ ≤ 1 / 2 then 8 * ‖x - c5‖ ^ 4 - 4 * ‖x - c5‖ ^ 2 + 8 * ‖x - c5‖ + 1 / 2 else 1 / ‖x - c5‖
  have gi (w:Space→ℝ) (h:Weight w):Integrable fun x=>w x*gradSq u x := by unfold gradSq; /-> ⊢ Integrable (fun x => w x * ∑ k, pd (unit k) u x ^ 2) volume -/ fun_prop
  have A:(∫x,w0 x*gradSq u x+w1 x*gradSq u x+w2 x*gradSq u x+w3 x*gradSq u x+w4 x*gradSq u x+w5 x*gradSq u x)≤∫x,1*gradSq u x := by
    refine integral_mono (by fun_prop) (by fun_prop) fun x=>?_
    --> x : Space  ⊢ … ≤ 1 * gradSq u x
    simp only [←add_mul,e0,e1,e2,e3,e4,e5]
    --> ⊢ (cut 1 ‖x - c0‖ 1 + cut (7 / 5) ‖x - c1‖ 1 + cut 1 ‖x - c2‖ 1 + cut (1 / 2) ‖x - c3‖ 1 + cut (1 / 2) ‖x - c4‖ 1 + cut (1 / 2) ‖x - c5‖ 1) * gradSq u x ≤ 1 * gradSq u x
    exact mul_le_mul_of_nonneg_right (ws (tri x c1 c0 _ (by simp [c1,c0,Fin.sum_univ_three]; norm_num)) (tri x c2 c0 _ (by simp [c2,c0,Fin.sum_univ_three]; norm_num)) (tri x c2 c1 _ (by simp [c2,c1,Fin.sum_univ_three]; norm_num)) (tri x c3 c0 _ (by simp [c3,c0,Fin.sum_univ_three]; norm_num)) (tri x c3 c1 _ (by simp [c3,c1,Fin.sum_univ_three]; norm_num)) (tri x c3 c2 _ (by simp [c3,c2,Fin.sum_univ_three]; norm_num)) (tri x c4 c0 _ (by simp [c4,c0,Fin.sum_univ_three]; norm_num)) (tri x c4 c1 _ (by simp [c4,c1,Fin.sum_univ_three]; norm_num)) (tri x c4 c2 _ (by simp [c4,c2,Fin.sum_univ_three]; norm_num)) (tri x c4 c3 _ (by simp [c4,c3,Fin.sum_univ_three]; norm_num)) (tri x c5 c0 _ (by simp [c5,c0,Fin.sum_univ_three]; norm_num)) (tri x c5 c1 _ (by simp [c5,c1,Fin.sum_univ_three]; norm_num)) (tri x c5 c2 _ (by simp [c5,c2,Fin.sum_univ_three]; norm_num)) (tri x c5 c3 _ (by simp [c5,c3,Fin.sum_univ_three]; norm_num)) (tri x c5 c4 _ (by simp [c5,c4,Fin.sum_univ_three]; norm_num))) (by unfold gradSq; /-> ⊢ 0 ≤ ∑ k, pd (unit k) u x ^ 2 -/ positivity)
  have B:(∫x,2*(att x*u x^2))≤∫x,V0 x*u x^2+V1 x*u x^2+V2 x*u x^2+V3 x*u x^2+V4 x*u x^2+V5 x*u x^2+(2*15.895)*u x^2 := by
    refine integral_mono (by fun_prop) (by fun_prop) fun x=>?_
    --> x : Space  ⊢ 2 * (att x * u x ^ 2) ≤ …
    have h:=us (tri x c1 c0 _ (by simp [c1,c0,Fin.sum_univ_three]; norm_num)) (tri x c2 c0 _ (by simp [c2,c0,Fin.sum_univ_three]; norm_num)) (tri x c2 c1 _ (by simp [c2,c1,Fin.sum_univ_three]; norm_num)) (tri x c3 c0 _ (by simp [c3,c0,Fin.sum_univ_three]; norm_num)) (tri x c3 c1 _ (by simp [c3,c1,Fin.sum_univ_three]; norm_num)) (tri x c3 c2 _ (by simp [c3,c2,Fin.sum_univ_three]; norm_num)) (tri x c4 c0 _ (by simp [c4,c0,Fin.sum_univ_three]; norm_num)) (tri x c4 c1 _ (by simp [c4,c1,Fin.sum_univ_three]; norm_num)) (tri x c4 c2 _ (by simp [c4,c2,Fin.sum_univ_three]; norm_num)) (tri x c4 c3 _ (by simp [c4,c3,Fin.sum_univ_three]; norm_num)) (tri x c5 c0 _ (by simp [c5,c0,Fin.sum_univ_three]; norm_num)) (tri x c5 c1 _ (by simp [c5,c1,Fin.sum_univ_three]; norm_num)) (tri x c5 c2 _ (by simp [c5,c2,Fin.sum_univ_three]; norm_num)) (tri x c5 c3 _ (by simp [c5,c3,Fin.sum_univ_three]; norm_num)) (tri x c5 c4 _ (by simp [c5,c4,Fin.sum_univ_three]; norm_num)) (norm_nonneg _) (norm_nonneg _) (norm_nonneg _) (norm_nonneg _) (norm_nonneg _) (norm_nonneg _) (f0 x) (f1 x) (f2 x) (f3 x) (f4 x) (f5 x)
    --> h : 4 / ‖x - c0‖ - V0 x / 2 + (5 / ‖x - c1‖ - V1 x / 2) + (4 / ‖x - c2‖ - V2 x / 2) + (1 / ‖x - c3‖ - V3 x / 2) + (1 / ‖x - c4‖ - V4 x / 2) + (1 / ‖x - c5‖ - V5 x / 2) ≤ 15.895
    simp only [att]
    --> ⊢ 2 * ((4 / ‖x - c0‖ + 5 / ‖x - c1‖ + 4 / ‖x - c2‖ + 1 / ‖x - c3‖ + 1 / ‖x - c4‖ + 1 / ‖x - c5‖) * u x ^ 2) ≤ …
    linear_combination 2*mul_le_mul_of_nonneg_right h (sq_nonneg (u x))
  simp (disch:=fun_prop) only [integral_add,integral_const_mul] at A B ⊢
  --> A : (((((∫ (a : Space), w0 a * gradSq u a) + ∫ (a : Space), w1 a * gradSq u a) + ∫ (a : Space), w2 a * gradSq u a) + ∫ (a : Space), w3 a * gradSq u a) + ∫ (a : Space), w4 a * gradSq u a) + ∫ (a : Space), w5 a * gradSq u a ≤ 1 * ∫ (a : Space), gradSq u a
  --> B : 2 * ∫ (a : Space), att a * u a ^ 2 ≤ ((((((∫ (a : Space), V0 a * u a ^ 2) + ∫ (a : Space), V1 a * u a ^ 2) + ∫ (a : Space), V2 a * u a ^ 2) + ∫ (a : Space), V3 a * u a ^ 2) + ∫ (a : Space), V4 a * u a ^ 2) + ∫ (a : Space), V5 a * u a ^ 2) + 2 * 15.895 * ∫ (a : Space), u a ^ 2
  --> ⊢ 2 * ∫ (x : Space), att x * u x ^ 2 ≤ (1 * ∫ (a : Space), gradSq u a) + 2 * 15.895 * ∫ (x : Space), u x ^ 2
  linarith only [A,B,i0,i1,i2,i3,i4,i5]
end
end

-- Module Two
section
section
open QM
set_option maxHeartbeats 1000000
noncomputable def at0 (y:Space):ℝ := (nuclei.map fun n=>n.1/‖y-n.2‖).sum
lemma pot (x:Config 16): (molecule 16 8 nuclei).potential x=(molecule 15 8 nuclei).potential (fun i=>x i.castSucc)+(∑j∈Finset.Iio (15:Fin 16),1/‖x 15-x j‖)-at0 (x 15) := by
  simp only [molecule,coulomb,at0]
  --> ⊢ ∑ i, (∑ j < i, 1 / ‖x i - x j‖ - (List.map (fun n => n.1 / ‖x i - n.2‖) nuclei).sum) + nuclearRepulsion nuclei = ∑ x_1, (∑ x_2 < x_1, 1 / ‖x x_1.castSucc - x x_2.castSucc‖ - (List.map (fun n => n.1 / ‖x x_1.castSucc - n.2‖) nuclei).sum) + nuclearRepulsion nuclei + ∑ j < 15, 1 / ‖x 15 - x j‖ - (List.map (fun n => n.1 / ‖x 15 - n.2‖) nuclei).sum
  rw [Fin.sum_univ_castSucc]
  --> ⊢ ∑ i, (∑ j < i.castSucc, 1 / ‖x i.castSucc - x j‖ - (List.map (fun n => n.1 / ‖x i.castSucc - n.2‖) nuclei).sum) + (∑ j < Fin.last 15, 1 / ‖x (Fin.last 15) - x j‖ - (List.map (fun n => n.1 / ‖x (Fin.last 15) - n.2‖) nuclei).sum) + nuclearRepulsion nuclei = …
  simp only [Fin.sum_Iio_castSucc,show Fin.last 15=15 from rfl]
  --> ⊢ ∑ x_1, (∑ i < x_1, 1 / ‖x x_1.castSucc - x i.castSucc‖ - …) + (∑ x_1 < 15, 1 / ‖x 15 - x x_1‖ - …) + nuclearRepulsion nuclei = ∑ x_1, (∑ i < x_1, 1 / ‖x x_1.castSucc - x i.castSucc‖ - (List.map (fun n => n.1 / ‖x x_1.castSucc - n.2‖) nuclei).sum) + nuclearRepulsion nuclei + ∑ j < 15, 1 / ‖x 15 - x j‖ - (List.map (fun n => n.1 / ‖x 15 - n.2‖) nuclei).sum
  ring
noncomputable def den {n} (E:ℝ) (f:Config n→ℝ) (x:Config n):ℝ := (∑i,gradSqOf i f x)/2+(molecule n 8 nuclei).potential x*f x^2-E*f x^2
lemma deni {n} (E:ℝ) {f:Config n→ℝ} (h:Test f):Integrable (den E f) := by unfold den; /-> ⊢ Integrable (fun x => (∑ i, gradSqOf i f x) / 2 + (molecule n 8 nuclei).potential x * f x ^ 2 - E * f x ^ 2) volume -/ fun_prop
lemma dene {n} (E:ℝ) {f:Config n→ℝ} (h:Test f):∫x,den E f x=(molecule n 8 nuclei).energy f-E*∫x,f x^2 := by
  rw [energy_eq (by fun_prop) h.trial]
  --> ⊢ ∫ (x : Config n), den E f x = (∑ i, (∫ (x : Config n), gradSqOf i f x) / (2 * (molecule n 8 nuclei).mass i) + ∫ (x : Fin n → Space), (molecule n 8 nuclei).potential x * f x ^ 2) - E * ∫ (x : Config n), f x ^ 2
  unfold den
  --> ⊢ ∫ (x : Config n), (∑ i, gradSqOf i f x) / 2 + … - E * f x ^ 2 = (∑ i, (∫ (x : Config n), gradSqOf i f x) / (2 * (molecule n 8 nuclei).mass i) + ∫ (x : Fin n → Space), (molecule n 8 nuclei).potential x * f x ^ 2) - E * ∫ (x : Config n), f x ^ 2
  rw [integral_sub,integral_add,integral_div,integral_finsetSum,integral_const_mul]
  any_goals first | fun_prop | (intros; fun_prop)
  --> ⊢ ((∑ i, ∫ (a : Config n), gradSqOf i f a) / 2 + ∫ (a : Config n), (molecule n 8 nuclei).potential a * f a ^ 2) - E * ∫ (a : Config n), f a ^ 2 = …
  simp [molecule,Finset.sum_div]
lemma denp (E:ℝ) {f:Config 16→ℝ} (h:Test f) (s:Equiv.Perm (Fin 16)):∫x,den E (fun x=>f (x∘s)) x=∫x,den E f x := by
  have p (x:Config 16) (i k):pd (unitOf (s i) k) (fun x=>f (x∘s)) x=pd (unitOf i k) f (x∘s) := by
    let L:Config 16→L[ℝ]Config 16:=.pi fun i=>.proj (s i)
    have a:HasFDerivAt (fun x:Config 16=>f (x∘s)) _ x:=(h.differentiable (L x)).hasFDerivAt.comp x L.hasFDerivAt
    --> a : HasFDerivAt (fun x => f (x ∘ ⇑s)) (fderiv ℝ f (L x) ∘SL L) x
    unfold pd; rw [a.fderiv]
    --> ⊢ (fderiv ℝ f (L x) ∘SL L) (unitOf (s i) k) = (fderiv ℝ f (x ∘ ⇑s)) (unitOf i k)
    change fderiv ℝ f (x∘s) (L _)=_
    --> ⊢ (fderiv ℝ f (x ∘ ⇑s)) (L (unitOf (s i) k)) = (fderiv ℝ f (x ∘ ⇑s)) (unitOf i k)
    congr 1; funext j; /-> j : Fin 16  ⊢ L (unitOf (s i) k) j = unitOf i k j -/ simp [L,unitOf,Pi.single_apply]
  have q (x):den E (fun x=>f (x∘s)) x=den E f (x∘s) := by
    unfold den; rw [←Equiv.sum_comp s]; /-> ⊢ (∑ i, gradSqOf (s i) (fun x => f (x ∘ ⇑s)) x) / 2 + (molecule 16 8 nuclei).potential x * (fun x => f (x ∘ ⇑s)) x ^ 2 - E * (fun x => f (x ∘ ⇑s)) x ^ 2 = (∑ i, gradSqOf i f (x ∘ ⇑s)) / 2 + (molecule 16 8 nuclei).potential (x ∘ ⇑s) * f (x ∘ ⇑s) ^ 2 - E * f (x ∘ ⇑s) ^ 2 -/ simp only [gradSqOf,p,molecule_potential_comp]
  simp only [q]
  --> ⊢ ∫ (x : Config 16), den E f (x ∘ ⇑s) = ∫ (x : Config 16), den E f x
  exact (volume_measurePreserving_piCongrLeft (fun _=>Space) s).symm.integral_comp' (den E f)
lemma wide (e:ℝ) (he:0<e) (R:ℝ):∃f:Space→ℝ,Test f∧(∫x,gradSq f x)<e*(∫x,f x^2)∧∀x,‖x‖<R→f x=0 := by
  let b:ContDiffBump (0:Space):=⟨1,2,by norm_num,by norm_num⟩
  have t:Test (b:Space→ℝ):=⟨b.contDiff,b.hasCompactSupport⟩
  have p:0<∫x,b x^2:=(t.pow 2).continuous.integral_pos_of_hasCompactSupport_nonneg_nonzero (x:=0) (t.pow 2).compact (fun x=>sq_nonneg _) (by rw [b.one_of_mem_closedBall (by simp [b])]; /-> ⊢ 1 ^ 2 ≠ 0 -/ simp)
  have ev:∀ᶠ a:ℝ in nhds 0,a^2*(∫x,gradSq b x)<e*∫x,b x^2:=ContinuousAt.eventually_lt (by fun_prop) (by fun_prop) (by simpa using mul_pos he p)
  obtain ⟨a,ha,h⟩:=ev.exists_gt
  --> a : ℝ;  ha : 0 < a;  h : a ^ 2 * ∫ (x : Space), gradSq (↑b) x < e * ∫ (x : Space), ↑b x ^ 2
  let g:Space→ℝ:=fun x=>b (a•x)
  have tg:Test g:=⟨t.smooth.comp (by fun_prop),t.compact.comp_smul ha.ne'⟩
  obtain ⟨r,_,hr⟩:=tg.compact.exists_pos_le_norm
  --> r : ℝ;  left✝ : 0 < r;  hr : ∀ (x : Space), r ≤ ‖x‖ → g x = 0
  obtain ⟨c,hc⟩:=NormedSpace.exists_lt_norm ℝ Space (R+r)
  --> c : Space;  hc : R + r < ‖c‖
  refine ⟨fun x=>g (x-c),⟨tg.smooth.comp (by fun_prop),tg.compact.comp_homeomorph (Homeomorph.subRight c)⟩,?_,fun x hx=>hr _ (by linarith [norm_sub_norm_le c x,norm_sub_rev c x])⟩
  --> ⊢ ∫ (x : Space), gradSq (fun x => g (x - c)) x < e * ∫ (x : Space), (fun x => g (x - c)) x ^ 2
  have q (x):gradSq (fun x=>g (x-c)) x=gradSq g (x-c):=by simp only [gradSq,pd_translate]
  have w (x):gradSq g x=a^2*gradSq b (a•x):=by simp [gradSq,pd,g,fderiv_comp_smul,mul_pow,Finset.mul_sum]
  simp only [q]
  --> ⊢ ∫ (x : Space), gradSq g (x - c) < e * ∫ (x : Space), g (x - c) ^ 2
  rw [integral_sub_right_eq_self (gradSq g),integral_sub_right_eq_self (fun x=>g x^2)]
  --> ⊢ ∫ (x : Space), gradSq g x ∂volume < e * ∫ (x : Space), g x ^ 2 ∂volume
  simp only [w,integral_const_mul]
  --> ⊢ a ^ 2 * ∫ (a_1 : Space), gradSq (↑b) (a • a_1) ∂volume < e * ∫ (x : Space), g x ^ 2 ∂volume
  rw [Measure.integral_comp_smul volume (gradSq b),show (∫x,g x^2)=_ from Measure.integral_comp_smul volume (fun x=>b x^2) a]
  --> ⊢ a ^ 2 * |(a ^ Module.finrank ℝ Space)⁻¹| • ∫ (x : Space), gradSq (↑b) x < e * |(a ^ Module.finrank ℝ Space)⁻¹| • ∫ (x : Space), ↑b x ^ 2
  simp only [smul_eq_mul]
  --> ⊢ a ^ 2 * (|(a ^ Module.finrank ℝ Space)⁻¹| * ∫ (x : Space), gradSq (↑b) x) < e * (|(a ^ Module.finrank ℝ Space)⁻¹| * ∫ (x : Space), ↑b x ^ 2)
  linear_combination mul_lt_mul_of_pos_left h (show 0 < |(a^Module.finrank ℝ Space)⁻¹| by positivity)
def sw (j:Fin 8):Equiv.Perm (Fin 16):=Equiv.swap (Fin.natAdd 8 j) 15
def sg (j:Fin 8):ℤ:=if j=7 then 1 else -1
def ac (a b:Fin 16):Equiv.Perm (Fin 8):=Equiv.swap ⟨a.val-8,by omega⟩ ⟨b.val-8,by omega⟩
def lo (a:Fin 16):Fin 15:=Fin.ofNat 15 a.val
lemma comb (a b:Fin 16) (h:a≠b∧(a.val<8↔b.val<8)) (j:Fin 8):
 (sg j= -sg (ac a b j)∧∀i,Equiv.swap a b (sw j i)=sw (ac a b j) i)∨
 ∃c∈[lo a,lo (Fin.natAdd 8 j)],∃d∈[lo b,lo (Fin.natAdd 8 j)],decide (c≠d∧(c.val<8↔d.val<8)∧sg j=sg (ac a b j)∧Equiv.swap a b (sw j 15)=sw (ac a b j) 15∧∀i:Fin 15,Equiv.swap a b (sw j i.castSucc)=sw (ac a b j) (Equiv.swap c d i).castSucc)=true := by
  revert h j; /-> ⊢ a ≠ b ∧ (↑a < 8 ↔ ↑b < 8) → ∀ (j : Fin 8), … -/ fin_cases a <;> fin_cases b <;> decide +kernel
lemma sqs (a:Fin 8→ℝ) (h:∀i j,i≠j→a i=0∨a j=0):(∑i,(sg i:ℝ)*a i)^2=∑i,a i^2 := by
  rw [sq,Finset.sum_mul_sum]; refine Finset.sum_congr rfl fun i _=>?_
  --> i : Fin 8;  x✝ : i ∈ Finset.univ  ⊢ ∑ j, ↑(sg i) * a i * (↑(sg j) * a j) = a i ^ 2
  rw [Finset.sum_eq_single i (fun j _ n=>by rcases h j i n with k|k <;> simp [k]) (by simp)]
  --> ⊢ ↑(sg i) * a i * (↑(sg i) * a i) = a i ^ 2
  unfold sg; /-> ⊢ ↑(if i = 7 then 1 else -1) * a i * (↑(if i = 7 then 1 else -1) * a i) = a i ^ 2 -/ split_ifs <;> simp [sq]
lemma glue {u:Config 15→ℝ} {f:Space→ℝ} (P:Pauli 8 u) (G:Config 16→ℝ) (eG:∀x,G x=u (fun i=>x i.castSucc)*f (x 15)) (t:Test G) (R:ℝ) (hu:∀x,R≤‖x‖→u x=0) (hf:∀x,‖x‖<R+1→f x=0):0≤∫x,den (molecule 16 8 nuclei).groundEnergy G x := by
  let g (j) (x:Config 16):=G (x∘sw j)
  have tg (j):Test (g j):=t.comp (Proper.perm _) (by unfold Function.comp; /-> j : Fin 8  ⊢ ContDiff ℝ ↑⊤ fun x x_1 => x ((sw j) x_1) -/ fun_prop)
  let F (x):=∑j,(sg j:ℝ)*g j x
  have tF:Test F:=Test.sum _ fun j _=>(tg j).const_mul _
  have pF:Pauli 8 F:=by
    intro a b n s x
    --> a b : Fin 16;  n : a ≠ b;  s : ↑a < 8 ↔ ↑b < 8;  x : Fin 16 → Space
    --> ⊢ F (x ∘ ⇑(Equiv.swap a b)) = -F x
    simp only [F]
    --> ⊢ ∑ j, ↑(sg j) * g j (x ∘ ⇑(Equiv.swap a b)) = -∑ j, ↑(sg j) * g j x
    rw [←Equiv.sum_comp (ac a b) (fun j=>(sg j:ℝ)*g j x),←Finset.sum_neg_distrib]
    --> ⊢ ∑ j, ↑(sg j) * g j (x ∘ ⇑(Equiv.swap a b)) = ∑ x_1, -(↑(sg ((ac a b) x_1)) * g ((ac a b) x_1) x)
    refine Finset.sum_congr rfl fun j _=>?_
    --> j : Fin 8;  x✝ : j ∈ Finset.univ
    --> ⊢ ↑(sg j) * g j (x ∘ ⇑(Equiv.swap a b)) = -(↑(sg ((ac a b) j)) * g ((ac a b) j) x)
    rcases comb a b ⟨n,s⟩ j with ⟨h,k⟩|⟨c,_,d,_,h⟩
    --> h : sg j = -sg ((ac a b) j);  k : ∀ (i : Fin 16), (Equiv.swap a b) ((sw j) i) = (sw ((ac a b) j)) i
    · simp [g,Function.comp_def,h,k]
    --> c : Fin 15;  left✝¹ : c ∈ [lo a, lo (Fin.natAdd 8 j)];  d : Fin 15
    --> left✝ : d ∈ [lo b, lo (Fin.natAdd 8 j)]
    --> h : decide (c ≠ d ∧ (↑c < 8 ↔ ↑d < 8) ∧ sg j = sg ((ac a b) j) ∧ (Equiv.swap a b) ((sw j) 15) = (sw ((ac a b) j)) 15 ∧ ∀ (i : Fin 15), (Equiv.swap a b) ((sw j) i.castSucc) = (sw ((ac a b) j)) ((Equiv.swap c d) i).castSucc) = true
    · obtain ⟨n,s,h,k,l⟩:=of_decide_eq_true h
      --> n : c ≠ d;  s : ↑c < 8 ↔ ↑d < 8;  h : sg j = sg ((ac a b) j)
      --> k : (Equiv.swap a b) ((sw j) 15) = (sw ((ac a b) j)) 15
      --> l : ∀ (i : Fin 15), (Equiv.swap a b) ((sw j) i.castSucc) = (sw ((ac a b) j)) ((Equiv.swap c d) i).castSucc
      have p:=P c d n s (fun i=>x (sw (ac a b j) i.castSucc))
      --> p : u ((fun i => x ((sw ((ac a b) j)) i.castSucc)) ∘ ⇑(Equiv.swap c d)) = -u fun i => x ((sw ((ac a b) j)) i.castSucc)
      simp only [Function.comp_def] at p
      --> p : (u fun x_1 => x ((sw ((ac a b) j)) ((Equiv.swap c d) x_1).castSucc)) = …
      simp only [g,eG,Function.comp_def,h,k,l,p]; /-> ⊢ ↑(sg ((ac a b) j)) * ((-u fun i => x ((sw ((ac a b) j)) i.castSucc)) * f (x ((sw ((ac a b) j)) 15))) = -(↑(sg ((ac a b) j)) * ((u fun i => x ((sw ((ac a b) j)) i.castSucc)) * f (x ((sw ((ac a b) j)) 15)))) -/ ring
  have z (x i j) (n:i≠j):g i=ᶠ[nhds x] (fun _=>0)∨g j=ᶠ[nhds x] (fun _=>0):=by
    obtain ⟨k,hk⟩:=(by decide +kernel:∀i j,i≠j→∃k:Fin 15,sw j k.castSucc=sw i 15) i j n
    --> k : Fin 15;  hk : (sw j) k.castSucc = (sw i) 15
    have c:ContinuousAt (fun y:Config 16=>‖y (sw i 15)‖) x:=(continuous_apply (sw i 15)).norm.continuousAt
    by_cases h:‖x (sw i 15)‖<R+1
    --> h : ‖x ((sw i) 15)‖ < R + 1
    · left; filter_upwards [c.eventually_lt continuousAt_const h] with y h
      --> y : Config 16;  h : ‖y ((sw i) 15)‖ < R + 1  ⊢ g i y = 0
      simp [g,eG,hf _ h]
    --> h : ¬‖x ((sw i) 15)‖ < R + 1
    · right; filter_upwards [continuousAt_const.eventually_lt c (show R<_ by linarith)] with y h
      --> y : Config 16;  h : R < ‖y ((sw i) 15)‖  ⊢ g j y = 0
      rw [←hk] at h
      --> h : R < ‖y ((sw j) k.castSucc)‖
      simp [g,eG,hu _ (h.le.trans (norm_le_pi_norm (fun k:Fin 15=>y (sw j k.castSucc)) k))]
  --> z : ∀ (x : Config 16) (i j : Fin 8), i ≠ j → (g i =ᶠ[nhds x] fun x => 0) ∨ g j =ᶠ[nhds x] fun x => 0
  have a (x):F x^2=∑j,g j x^2:=sqs _ fun i j n=>(z x i j n).imp (·.eq_of_nhds) (·.eq_of_nhds)
  have b (v x):pd v F x^2=∑j,pd v (g j) x^2:=by
    rw [←sqs _ fun i j n=>(z x i j n).imp (fun h=>by simp [pd,h.fderiv_eq]) (fun h=>by simp [pd,h.fderiv_eq])]
    --> ⊢ pd v F x ^ 2 = (∑ i, ↑(sg i) * pd v (g i) x) ^ 2
    have d:HasFDerivAt F _ x:=HasFDerivAt.fun_sum fun j _=>((tg j).differentiable x).hasFDerivAt.const_mul (sg j:ℝ)
    --> d : HasFDerivAt F (∑ i, ↑(sg i) • fderiv ℝ (g i) x) x
    simp [pd,d.fderiv]
  have d (E x):den E F x=∑j,den E (g j) x:=by
    simp only [den,gradSqOf,a,b,Fin.sum_univ_eight,Finset.sum_add_distrib]; ring
  have h:=sub_nonneg.2 ((regular_molecule 16 8 nuclei).le_groundEnergy_iff.1 le_rfl F tF pF)
  --> h : 0 ≤ (molecule 16 8 nuclei).energy F - (molecule 16 8 nuclei).groundEnergy * ∫ (x : Fin 16 → Space), F x ^ 2
  rw [←dene _ tF] at h
  --> h : 0 ≤ ∫ (x : Config 16), den (molecule 16 8 nuclei).groundEnergy F x
  simp only [d] at h
  --> h : 0 ≤ ∫ (x : Config 16), ∑ j, den (molecule 16 8 nuclei).groundEnergy (g j) x
  rw [integral_finsetSum _ fun j _=>deni _ (tg j)] at h
  --> h : 0 ≤ ∑ i, ∫ (a : Config 16), den (molecule 16 8 nuclei).groundEnergy (g i) a
  simpa [g,denp _ t] using h
lemma prd {u:Config 15→ℝ} {f:Space→ℝ} (a:Integrable u) (b:Integrable f):Integrable (fun x:Config 16=>f (x 15)*u (fun i=>x i.castSucc))∧∫x:Config 16,f (x 15)*u (fun i=>x i.castSucc)=(∫x,f x)*∫x,u x := by
  have m:=volume_preserving_piFinSuccAbove (fun _:Fin 16=>Space) (Fin.last 15)
  --> m : MeasurePreserving (⇑(MeasurableEquiv.piFinSuccAbove (fun x => Space) (Fin.last 15))) volume volume
  rw [←Fin.succAbove_last]
  --> ⊢ Integrable (fun x => f (x 15) * u fun i => x ((Fin.last 15).succAbove i)) volume ∧ (∫ (x : Config 16), f (x 15) * u fun i => x ((Fin.last 15).succAbove i)) = …
  exact ⟨m.integrable_comp_of_integrable (b.mul_prod a),(m.integral_comp' (fun p=>f p.1*u p.2)).trans (integral_prod_mul f u)⟩
lemma low:(molecule 16 8 nuclei).groundEnergy≤(molecule 15 8 nuclei).groundEnergy := by
  refine (regular_molecule 15 8 nuclei).le_groundEnergy_iff_states.2 fun u ⟨s,c,P,n⟩=>le_of_forall_pos_le_add fun e he=>?_
  --> u : (Fin 15 → Space) → ℝ;  x✝ : (molecule 15 8 nuclei).IsState u;  s : ContDiff ℝ (↑⊤) u
  --> c : HasCompactSupport u;  P : (molecule 15 8 nuclei).Allowed u
  --> n : ∫ (x : Fin 15 → Space), u x ^ 2 = 1;  e : ℝ;  he : 0 < e
  --> ⊢ (molecule 16 8 nuclei).groundEnergy ≤ (molecule 15 8 nuclei).energy u + e
  have t:Test u:=⟨s,c⟩
  obtain ⟨R,_,hR⟩:=c.exists_pos_le_norm
  --> R : ℝ;  left✝ : 0 < R;  hR : ∀ (x : Fin 15 → Space), R ≤ ‖x‖ → u x = 0
  obtain ⟨f,tf,k,z⟩:=wide e he (R+1+30/e)
  --> f : Space → ℝ;  tf : Test f;  k : ∫ (x : Space), gradSq f x < e * ∫ (x : Space), f x ^ 2
  --> z : ∀ (x : Space), ‖x‖ < R + 1 + 30 / e → f x = 0
  have ep:0<30/e:=by positivity
  let G (x:Config 16):=u (fun i=>x i.castSucc)*f (x 15)
  have tG:Test G:=by
    refine ⟨(s.comp (by fun_prop)).mul (tf.smooth.comp (by fun_prop)),?_⟩
    --> ⊢ HasCompactSupport G
    obtain ⟨r,_,hr⟩:=tf.compact.exists_pos_le_norm
    --> r : ℝ;  left✝ : 0 < r;  hr : ∀ (x : Space), r ≤ ‖x‖ → f x = 0
    refine .intro (isCompact_closedBall 0 (R+r)) fun x h=>?_
    --> x : Config 16;  h : x ∉ Metric.closedBall 0 (R + r)  ⊢ G x = 0
    by_contra q
    --> q : ¬G x = 0  ⊢ False
    have a:=not_le.1 (mt (hR _) (left_ne_zero_of_mul q))
    --> a : ‖fun i => x i.castSucc‖ < R
    have b:=not_le.1 (mt (hr _) (right_ne_zero_of_mul q))
    --> b : ‖x 15‖ < r
    refine h (mem_closedBall_zero_iff.2 ((pi_norm_le_iff_of_nonneg (by linarith)).2 (Fin.lastCases ?_ fun i=>?_)))
    --> ⊢ ‖x (Fin.last 15)‖ ≤ R + r
    · change ‖x 15‖≤_; /-> ⊢ ‖x 15‖ ≤ R + r -/ linarith
    --> i : Fin 15  ⊢ ‖x i.castSucc‖ ≤ R + r
    · linarith [norm_le_pi_norm (fun i:Fin 15=>x i.castSucc) i]
  have h:=glue P G (fun _=>rfl) tG R hR fun x h=>z x (by linarith)
  --> h : 0 ≤ ∫ (x : Config 16), den (molecule 16 8 nuclei).groundEnergy G x
  generalize (molecule 16 8 nuclei).groundEnergy=E at *
  --> E : ℝ;  h : 0 ≤ ∫ (x : Config 16), den E G x  ⊢ E ≤ (molecule 15 8 nuclei).energy u + e
  have d (v x):pd v G x=u (fun i=>x i.castSucc)*pd (v 15) f (x 15)+f (x 15)*pd (fun i:Fin 15=>v i.castSucc) u (fun i=>x i.castSucc):=by
    let L:Config 16→L[ℝ]Config 15:=.pi fun i=>.proj i.castSucc
    let M:Config 16→L[ℝ]Space:=.proj 15
    have a:HasFDerivAt G _ x:=((t.differentiable _).hasFDerivAt.comp x L.hasFDerivAt).mul ((tf.differentiable _).hasFDerivAt.comp x M.hasFDerivAt)
    --> a : HasFDerivAt G ((u ∘ ⇑L) x • fderiv ℝ f (x 15) ∘SL M + f (x 15) • fderiv ℝ u (L x) ∘SL L) x
    unfold pd; rw [a.fderiv]; /-> ⊢ ((u ∘ ⇑L) x • fderiv ℝ f (x 15) ∘SL M + f (x 15) • fderiv ℝ u (L x) ∘SL L) v = (u fun i => x i.castSucc) * (fderiv ℝ f (x 15)) (v 15) + f (x 15) * (fderiv ℝ u fun i => x i.castSucc) fun i => v i.castSucc -/ rfl
  have ne:∀i:Fin 15,i.castSucc≠15:=by decide
  have d1 (i:Fin 15) (x):gradSqOf i.castSucc G x=f (x 15)^2*gradSqOf i u (fun i=>x i.castSucc):=by
    have a (k):(fun j:Fin 15=>unitOf i.castSucc k j.castSucc)=unitOf i k:=by funext j; /-> j : Fin 15  ⊢ unitOf i.castSucc k j.castSucc = unitOf i k j -/ simp [unitOf,Pi.single_apply]
    simp only [gradSqOf,d,a]; /-> ⊢ ∑ x_1, ((u fun i => x i.castSucc) * pd (unitOf i.castSucc x_1 15) f (x 15) + f (x 15) * pd (unitOf i x_1) u fun i => x i.castSucc) ^ 2 = f (x 15) ^ 2 * ∑ k, (pd (unitOf i k) u fun i => x i.castSucc) ^ 2 -/ simp [unitOf,(ne i).symm,pd,mul_pow,Finset.mul_sum]
  have d2 (x):gradSqOf (Fin.last 15) G x=u (fun i=>x i.castSucc)^2*gradSq f (x 15):=by
    simp only [gradSqOf,d]; /-> ⊢ ∑ x_1, ((u fun i => x i.castSucc) * pd (unitOf (Fin.last 15) x_1 15) f (x 15) + f (x 15) * pd (fun i => unitOf (Fin.last 15) x_1 i.castSucc) u fun i => x i.castSucc) ^ 2 = … -/ simp [gradSq,unitOf,ne,pd,mul_pow,Finset.mul_sum,←Pi.zero_def]
  obtain ⟨a,A⟩:=prd (deni E t) (tf.pow 2).integrable
  --> a : Integrable (fun x => f (x 15) ^ 2 * den E u fun i => x i.castSucc) volume
  --> A : (∫ (x : Config 16), f (x 15) ^ 2 * den E u fun i => x i.castSucc) = (∫ (x : Space), f x ^ 2) * ∫ (x : Config 15), den E u x
  obtain ⟨b,B⟩:=prd (f:=fun y=>(gradSq f y+e*f y^2)/2) (t.pow 2).integrable (by fun_prop)
  --> b : Integrable (fun x => (gradSq f (x 15) + e * f (x 15) ^ 2) / 2 * (u fun i => x i.castSucc) ^ 2) volume
  --> B : ∫ (x : Config 16), (gradSq f (x 15) + e * f (x 15) ^ 2) / 2 * (u fun i => x i.castSucc) ^ 2 = (∫ (x : Space), (gradSq f x + e * f x ^ 2) / 2) * ∫ (x : Config 15), u x ^ 2
  have H:=h.trans (integral_mono (deni E tG) (a.add b) fun x=>by
    --> x : Config 16
    --> ⊢ den E G x ≤ ((fun x => f (x 15) ^ 2 * den E u fun i => x i.castSucc) + fun x => (gradSq f (x 15) + e * f (x 15) ^ 2) / 2 * (u fun i => x i.castSucc) ^ 2) x
    have r:(∑j∈Finset.Iio (15:Fin 16),1/‖x 15-x j‖)*G x^2≤e/2*G x^2:=by
      by_cases q:G x=0
      --> q : G x = 0
      · simp [q]
      --> q : ¬G x = 0
      have a:=not_le.1 (mt (hR _) (left_ne_zero_of_mul q))
      --> a : ‖fun i => x i.castSucc‖ < R
      have b:=not_lt.1 (mt (z _) (right_ne_zero_of_mul q))
      --> b : R + 1 + 30 / e ≤ ‖x 15‖
      refine mul_le_mul_of_nonneg_right ((Finset.sum_le_card_nsmul _ _ (1/(30/e)) fun j hj=>one_div_le_one_div_of_le ep ?_).trans (by simp; linarith)) (sq_nonneg _)
      --> j : Fin 16;  hj : j ∈ Finset.Iio 15  ⊢ 30 / e ≤ ‖x 15 - x j‖
      obtain ⟨i,rfl⟩:=Fin.exists_castSucc_eq.2 (Finset.mem_Iio.1 hj).ne
      --> i : Fin 15;  hj : i.castSucc ∈ Finset.Iio 15  ⊢ 30 / e ≤ ‖x 15 - x i.castSucc‖
      linarith [norm_le_pi_norm (fun i:Fin 15=>x i.castSucc) i,norm_sub_norm_le (x 15) (x i.castSucc)]
    simp only [den,Pi.add_apply]
    --> ⊢ (∑ i, gradSqOf i G x) / 2 + (molecule 16 8 nuclei).potential x * G x ^ 2 - E * G x ^ 2 ≤ f (x 15) ^ 2 * ((∑ i, gradSqOf i u fun i => x i.castSucc) / 2 + ((molecule 15 8 nuclei).potential fun i => x i.castSucc) * (u fun i => x i.castSucc) ^ 2 - E * (u fun i => x i.castSucc) ^ 2) + …
    rw [Fin.sum_univ_castSucc,pot]
    --> ⊢ (∑ i, gradSqOf i.castSucc G x + gradSqOf (Fin.last 15) G x) / 2 + (… + ∑ j < 15, 1 / ‖x 15 - x j‖ - at0 (x 15)) * G x ^ 2 - E * G x ^ 2 ≤ f (x 15) ^ 2 * ((∑ i, gradSqOf i u fun i => x i.castSucc) / 2 + ((molecule 15 8 nuclei).potential fun i => x i.castSucc) * (u fun i => x i.castSucc) ^ 2 - E * (u fun i => x i.castSucc) ^ 2) + …
    simp only [d1,d2,←Finset.mul_sum]
    --> ⊢ ((f (x 15) ^ 2 * ∑ i, gradSqOf i u fun i => x i.castSucc) + (u fun i => x i.castSucc) ^ 2 * gradSq f (x 15)) / 2 + … - E * G x ^ 2 ≤ …
    simp only [G] at r ⊢
    --> r : (∑ j < 15, 1 / ‖x 15 - x j‖) * ((u fun i => x i.castSucc) * f (x 15)) ^ 2 ≤ e / 2 * ((u fun i => x i.castSucc) * f (x 15)) ^ 2
    --> ⊢ … + … * ((u fun i => x i.castSucc) * f (x 15)) ^ 2 - E * ((u fun i => x i.castSucc) * f (x 15)) ^ 2 ≤ …
    have ap:0≤at0 (x 15):=by simp only [at0,nuclei,List.map,List.sum_cons,List.sum_nil]; /-> ⊢ 0 ≤ 4 / ‖x 15 - !₂[0, 3.169, 0.577]‖ + (5 / ‖x 15 - !₂[0, 0, -0.973]‖ + (4 / ‖x 15 - !₂[0, -3.169, 0.577]‖ + (1 / ‖x 15 - !₂[0, 5.398, 1.756]‖ + (1 / ‖x 15 - !₂[0, 0, -3.266]‖ + (1 / ‖x 15 - !₂[0, -5.398, 1.756]‖ + 0))))) -/ positivity
    linarith only [r,mul_nonneg ap (sq_nonneg (u (fun i=>x i.castSucc)*f (x 15)))])
  --> H : 0 ≤ ∫ (x : Config 16), ((fun x => f (x 15) ^ 2 * den E u fun i => x i.castSucc) + fun x => (gradSq f (x 15) + e * f (x 15) ^ 2) / 2 * (u fun i => x i.castSucc) ^ 2) x
  rw [integral_add' a b,A,B,dene E t,n] at H
  --> H : 0 ≤ (∫ (x : Space), f x ^ 2) * ((molecule 15 8 nuclei).energy u - E * 1) + (∫ (x : Space), (gradSq f x + e * f x ^ 2) / 2) * 1
  simp (disch:=fun_prop) only [integral_div,integral_add,integral_const_mul] at H
  --> H : 0 ≤ … + ((∫ (a : Space), gradSq f a) + e * ∫ (x : Space), f x ^ 2) / 2 * 1
  have p:0≤∫x,f x^2:=by positivity
  by_contra q
  --> q : ¬E ≤ (molecule 15 8 nuclei).energy u + e  ⊢ False
  nlinarith [mul_nonneg p (sub_nonneg.2 (not_le.1 q).le)]
lemma upp (C:ℝ) (w:Weight at0) (o:∀u,Test u→2*(∫x,at0 x*u x^2)≤(∫x,1*gradSq u x)+(2*C)*∫x,u x^2):(molecule 15 8 nuclei).groundEnergy-C≤(molecule 16 8 nuclei).groundEnergy := by
  refine (regular_molecule 16 8 nuclei).le_groundEnergy_iff.2 fun u t P=>?_
  --> u : (Fin 16 → Space) → ℝ;  t : Test u;  P : (molecule 16 8 nuclei).Allowed u
  --> ⊢ ((molecule 15 8 nuclei).groundEnergy - C) * ∫ (x : Fin 16 → Space), u x ^ 2 ≤ (molecule 16 8 nuclei).energy u
  let s:=Slice.one (15:Fin 16)
  have j:=Fin.castSucc_injective 15
  --> j : Function.Injective Fin.castSucc
  let r:=Slice.several _ j
  have A:=((s.lifts_mean t.rapid w).const_mul 2).le ((lifts_gradSq t 15 (Weight.const 1)).add ((s.lifts_sq t.rapid).const_mul (2*C))) fun x=>o _ (s.test t x)
  --> A : 2 * ∫ (x : Config 16), at0 (s.get x) * u x ^ 2 ≤ (∫ (x : Config 16), 1 * gradSqOf 15 u x) + 2 * C * ∫ (x : Config 16), u x ^ 2
  have B:=((r.lifts_sq t.rapid).const_mul (molecule 15 8 nuclei).groundEnergy).le ((Slice.Lifts.sum Finset.univ fun i _=>(lifts_gradSqOf t j i (Weight.const 1)).div_const 2).add (r.lifts_mean t.rapid (Weight.molecule 8 nuclei))) fun x=>by
    --> x : Config (15 + 1)
    --> ⊢ (molecule 15 8 nuclei).groundEnergy * ∫ (y : Config 15), (fun y => u (r.put x y)) y ^ 2 ≤ ∑ a, (∫ (y : Config 15), 1 * gradSqOf a (fun y => u (r.put x y)) y) / 2 + ∫ (y : Config 15), (molecule 15 8 nuclei).potential y * (fun y => u (r.put x y)) y ^ 2
    have h:=(regular_molecule 15 8 nuclei).le_groundEnergy_iff.1 le_rfl _ (r.test t x) (Slice.several_pauli j P x fun _ _ h=>h)
    --> h : (molecule 15 8 nuclei).groundEnergy * ∫ (x_1 : Fin 15 → Space), u (r.put x x_1) ^ 2 ≤ (molecule 15 8 nuclei).energy fun y => u (r.put x y)
    rw [energy_eq (by fun_prop) (r.test t x).trial] at h
    --> h : … ≤ ∑ i, (∫ (x_1 : Config 15), gradSqOf i (fun y => u (r.put x y)) x_1) / (2 * (molecule 15 8 nuclei).mass i) + ∫ (x_1 : Fin 15 → Space), (molecule 15 8 nuclei).potential x_1 * u (r.put x x_1) ^ 2
    simpa only [molecule,one_mul,mul_one] using h
  --> B : (molecule 15 8 nuclei).groundEnergy * ∫ (x : Config (15 + 1)), u x ^ 2 ≤ ∑ a, (∫ (x : Config 16), 1 * gradSqOf a.castSucc u x) / 2 + ∫ (x : Config (15 + 1)), (molecule 15 8 nuclei).potential (r.get x) * u x ^ 2
  have i1:Integrable fun x:Config 16=>at0 (x 15)*u x^2:=by simp only [at0,nuclei,List.map,List.sum_cons,List.sum_nil]; /-> ⊢ Integrable (fun x => (4 / ‖x 15 - !₂[0, 3.169, 0.577]‖ + (5 / ‖x 15 - !₂[0, 0, -0.973]‖ + (4 / ‖x 15 - !₂[0, -3.169, 0.577]‖ + (1 / ‖x 15 - !₂[0, 5.398, 1.756]‖ + (1 / ‖x 15 - !₂[0, 0, -3.266]‖ + (1 / ‖x 15 - !₂[0, -5.398, 1.756]‖ + 0)))))) * u x ^ 2) volume -/ fun_prop
  have i2:Integrable fun x:Config 16=>(molecule 15 8 nuclei).potential (fun i=>x i.castSucc)*u x^2:=by simp only [molecule,coulomb,nuclei,List.map,List.sum_cons,List.sum_nil]; fun_prop
  have D:=integral_mono (g:=fun x=>(molecule 16 8 nuclei).potential x*u x^2) (i2.sub i1) (by fun_prop) fun x=>by
    --> x : Fin 16 → Space
    --> ⊢ ((fun x => ((molecule 15 8 nuclei).potential fun i => x i.castSucc) * u x ^ 2) - fun x => at0 (x 15) * u x ^ 2) x ≤ (fun x => (molecule 16 8 nuclei).potential x * u x ^ 2) x
    have:0≤(∑j∈Finset.Iio (15:Fin 16),1/‖x 15-x j‖)*u x^2:=by positivity
    simp only [pot,Pi.sub_apply]; /-> ⊢ … - at0 (x 15) * u x ^ 2 ≤ (((molecule 15 8 nuclei).potential fun i => x i.castSucc) + ∑ j < 15, 1 / ‖x 15 - x j‖ - at0 (x 15)) * u x ^ 2 -/ linarith only [this]
  --> D : ∫ (x : Fin 16 → Space), ((fun x => ((molecule 15 8 nuclei).potential fun i => x i.castSucc) * u x ^ 2) - fun x => at0 (x 15) * u x ^ 2) x ≤ ∫ (x : Fin 16 → Space), (molecule 16 8 nuclei).potential x * u x ^ 2
  rw [integral_sub' i2 i1] at D
  --> D : (∫ (a : Config 16), ((molecule 15 8 nuclei).potential fun i => a i.castSucc) * u a ^ 2) - ∫ (a : Config 16), at0 (a 15) * u a ^ 2 ≤ …
  rw [energy_eq (by fun_prop) t.trial,Fin.sum_univ_castSucc]
  --> ⊢ … ≤ ∑ i, (∫ (x : Config 16), gradSqOf i.castSucc u x) / (2 * (molecule 16 8 nuclei).mass i.castSucc) + (∫ (x : Config 16), gradSqOf (Fin.last 15) u x) / (2 * (molecule 16 8 nuclei).mass (Fin.last 15)) + ∫ (x : Fin 16 → Space), (molecule 16 8 nuclei).potential x * u x ^ 2
  simp only [one_mul,mul_one,r,Slice.several_get,show ∀x,s.get x=x 15 from fun _=>rfl,show ∀i,(molecule 16 8 nuclei).mass i=1 from fun _=>rfl,show Fin.last 15=15 from rfl] at A B ⊢
  --> A : 2 * ∫ (x : Config 16), at0 (x 15) * u x ^ 2 ≤ (∫ (x : Config 16), gradSqOf 15 u x) + 2 * C * ∫ (x : Config 16), u x ^ 2
  --> B : … ≤ ∑ x, (∫ (x_1 : Config 16), gradSqOf x.castSucc u x_1) / 2 + ∫ (x : Config (15 + 1)), ((molecule 15 8 nuclei).potential fun a => x a.castSucc) * u x ^ 2
  --> ⊢ … ≤ ∑ x, (∫ (x_1 : Config 16), gradSqOf x.castSucc u x_1) / 2 + (∫ (x : Config 16), gradSqOf 15 u x) / 2 + …
  linarith
end
end

-- Module Main
section
theorem main : Facts → Claim (0) ∧ ¬Claim (15.89501) := by
  have e:at0=att:=by funext x; /-> x : Space  ⊢ at0 x = att x -/ simp [at0,att,nuclei,c0,c1,c2,c3,c4,c5,add_assoc]
  have h:=upp 15.895 (e ▸ watt) (by rw [e]; /-> ⊢ ∀ (u : Space → ℝ), QM.Test u → 2 * ∫ (x : Space), att x * u x ^ 2 ≤ (∫ (x : Space), 1 * QM.gradSq u x) + 2 * 15.895 * ∫ (x : Space), u x ^ 2 -/ exact fun _ h=>oneb h)
  --> h : (molecule 15 8 nuclei).groundEnergy - 15.895 ≤ (molecule 16 8 nuclei).groundEnergy
  refine fun _=>⟨sub_nonneg.2 low,?_⟩
  --> x✝ : Facts  ⊢ ¬Claim 15.89501
  unfold Claim quantity; /-> ⊢ ¬15.89501 ≤ (molecule 15 8 nuclei).groundEnergy - (molecule 16 8 nuclei).groundEnergy -/ linarith
end
```
